# BeH₃F in every geometry: bounds proved in Lean

## Problem

I want rigorous lower and upper bounds on the infimum of the ground-state energy of BeH₃F (16 electrons), in hartree, over all geometries. The nuclei may be arbitrarily close together or far apart. The Hamiltonian is the nonrelativistic Coulomb one, with point nuclei clamped at each geometry, and the energy includes their repulsion.

## Result

The exact value is between -1462.00 and 0.000001.

## The claim in Lean 4

```lean
import Mathlib

open MeasureTheory

abbrev Space := EuclideanSpace ℝ (Fin 3)

/-- `N` quantum particles: their masses, their potential energy, and a condition on their wave function. -/
structure Particles (N : ℕ) where
  mass : Fin N → ℝ
  potential : (Fin N → Space) → ℝ
  Allowed : ((Fin N → Space) → ℝ) → Prop

def Particles.IsState {N : ℕ} (S : Particles N) (ψ : (Fin N → Space) → ℝ) : Prop :=
  ContDiff ℝ (⊤ : ℕ∞) ψ ∧ HasCompactSupport ψ ∧ S.Allowed ψ ∧ ∫ x, ψ x ^ 2 = 1

noncomputable def kinetic {N : ℕ} (mass : Fin N → ℝ) (ψ : (Fin N → Space) → ℝ)
    (x : Fin N → Space) : ℝ :=
  ∑ i, ∑ k, fderiv ℝ ψ x (Pi.single i (EuclideanSpace.single k 1)) ^ 2 / (2 * mass i)

noncomputable def Particles.energy {N : ℕ} (S : Particles N) (ψ : (Fin N → Space) → ℝ) : ℝ :=
  ∫ x, (kinetic S.mass ψ x + S.potential x * ψ x ^ 2)

noncomputable def Particles.groundEnergy {N : ℕ} (S : Particles N) : ℝ :=
  sInf (S.energy '' {ψ | S.IsState ψ})

/-- The Pauli principle for electrons, of which the first `up` have spin up and the rest spin down. -/
def Pauli {N : ℕ} (up : ℕ) (ψ : (Fin N → Space) → ℝ) : Prop :=
  ∀ i j : Fin N, i ≠ j → (i.val < up ↔ j.val < up) → ∀ x, ψ (x ∘ Equiv.swap i j) = -ψ x

/-- The Coulomb energy of electrons at `x`, among nuclei given as (charge, position). -/
noncomputable def coulomb {N : ℕ} (nuclei : List (ℝ × Space)) (x : Fin N → Space) : ℝ :=
  ∑ i, ((∑ j ∈ Finset.Iio i, 1 / ‖x i - x j‖) - (nuclei.map fun n => n.1 / ‖x i - n.2‖).sum)

/-- The Coulomb repulsion of the nuclei, with each pair counted once. -/
noncomputable def nuclearRepulsion : List (ℝ × Space) → ℝ
  | [] => 0
  | n :: rest => (rest.map fun m => n.1 * m.1 / ‖n.2 - m.2‖).sum + nuclearRepulsion rest

/-- `N` electrons, `up` of them with spin up, among fixed nuclei. -/
noncomputable def molecule (N up : ℕ) (nuclei : List (ℝ × Space)) : Particles N where
  mass _ := 1
  potential x := coulomb nuclei x + nuclearRepulsion nuclei
  Allowed := Pauli up

/-- The same particles, with a further condition on their wave function. -/
def Particles.restrict {N : ℕ} (S : Particles N) (P : ((Fin N → Space) → ℝ) → Prop) : Particles N :=
  { S with Allowed := fun ψ => S.Allowed ψ ∧ P ψ }

/-- The same particles, with `V` added to their potential energy. -/
def Particles.perturb {N : ℕ} (S : Particles N) (V : (Fin N → Space) → ℝ) : Particles N :=
  { S with potential := fun x => S.potential x + V x }

/-- The energy levels, by the min-max principle. They are counted from 0, with multiplicity. -/
noncomputable def Particles.level {N : ℕ} (S : Particles N) (k : ℕ) : ℝ :=
  sInf {E | ∃ ψ : Fin (k + 1) → (Fin N → Space) → ℝ, ∀ c : Fin (k + 1) → ℝ, ∑ a, c a ^ 2 = 1 →
    S.IsState (∑ a, c a • ψ a) ∧ S.energy (∑ a, c a • ψ a) ≤ E}

noncomputable def mean {N : ℕ} (f ψ : (Fin N → Space) → ℝ) : ℝ :=
  ∫ x, f x * ψ x ^ 2

/-- The value of `A` in the ground state, or its least value if there are several: the lower limit of
`A ψ` as the energy of `ψ` tends to the lowest. -/
noncomputable def Particles.groundValue {N : ℕ} (S : Particles N) (A : ((Fin N → Space) → ℝ) → ℝ) : ℝ :=
  sSup {a | ∃ ε > 0, ∀ ψ, S.IsState ψ → S.energy ψ ≤ S.groundEnergy + ε → a ≤ A ψ}

/-- The ground-state energy with nuclei of the given charges at `R`. -/
noncomputable def surface (N up : ℕ) {M : ℕ} (charges : Fin M → ℝ) (R : Fin M → Space) : ℝ :=
  (molecule N up (List.ofFn fun a => (charges a, R a))).groundEnergy

noncomputable def energyAt : (Fin 5 → Space) → ℝ :=
  surface 16 8 ![9, 4, 1, 1, 1]

noncomputable def quantity : ℝ :=
  sInf (energyAt '' {R | Function.Injective R})

def Claim (bound : ℝ) : Prop :=
  bound ≤ quantity
```

No numerical facts are assumed, so `Facts` below is just `True`.

## Proof

Comments that start with `-->` or `/->` are Lean's own output: what is new in the first goal and its hypotheses before the next tactic, apart from very long entries. In them, … is a subterm that hasn't changed since that goal or hypothesis was last shown.

```lean
noncomputable section
open Filter Topology
set_option maxHeartbeats 2000000
lemma poly (w:ℝ) (h:1≤w) : 0≤686159070249375*w^(8:ℕ) + 164867420685600*w^(7:ℕ) - 42340741096615044*w^(6:ℕ) + 146215347303976800*w^(5:ℕ) - 114289806733728838*w^(4:ℕ) + 107921761383976800*w^(3:ℕ) - 54720133096615044*w^(2:ℕ) - 38128718499314400*w - 5503536929750625 := by
 obtain h2|h2 := le_total w (3)
 · have := sub_nonneg.2 h
   have := sub_nonneg.2 h2
   exact le_of_le_of_eq … (the rest is mostly numbers)

def W (s:ℝ) := 3/40*((121839/1000:ℝ)/s-1/s/s/2)
lemma rad (r s:ℝ) (hr:0≤r) (hs:0<s) (h:s^2=r^2+(3/40)^2) :
 0≤ -3*((1791/200:ℝ)/(s+(29/125:ℝ)))/2+r^2*((1791/200:ℝ)/(s+(29/125:ℝ))^2/s)/2-(16-r*((1791/200:ℝ)/(s+(29/125:ℝ))))^2/2+W s-(-72425774237/1280000000:ℝ) := by
 obtain ⟨w,hw⟩ : ∃w,w=(s+r)*40/3 := ⟨_,rfl⟩
 have : 3/40 ≤ s := by nlinarith
 have h1 : 1≤w := by linarith
 have h0 : 0<w := by linarith
 have k : 1/w=(s-r)*40/3 := by rw [div_eq_iff h0.ne',hw]; /-> ⊢ 1 = (s - r) * 40 / 3 * ((s + r) * 40 / 3) -/ nlinarith
 have a : s=3/80*(w+1/w) := by linarith
 have b : r=3/80*(w-1/w) := by linarith
 refine (div_nonneg (poly w h1) (show 0≤(21600000000000*w^8 + 267264000000000*w^7 + 913136640000000*w^6 + 801792000000000*w^5 + 1783073280000000*w^4 + 801792000000000*w^3 + 913136640000000*w^2 + 267264000000000*w + 21600000000000:ℝ) by positivity)).trans_eq ?_
 rw [W,a,b]; field_simp; ring
def q (c t:ℝ) := √(t+c^2)
lemma qp {c t:ℝ} (h:0<c) (k:0≤t) : 0<q c t := by unfold q; /-> ⊢ 0 < √(t + c ^ 2) -/ positivity
lemma qs (c r:ℝ) : q c (r^2)^2=r^2+c^2 := Real.sq_sqrt (by positivity)
def f (c t:ℝ) := 16/q c t-(1791/200:ℝ)/(q (3/40) t+(29/125:ℝ))
def f' (c t:ℝ) := -8/q c t^3+(1791/200:ℝ)/(q (3/40) t+(29/125:ℝ))^2/q (3/40) t/2
lemma fd {c t:ℝ} (h:0<c) (k:0≤t) : HasDerivAt (f c) (f' c t) t := by
 have d (c:ℝ) (h:0<c) : HasDerivAt (q c) (1/(2*q c t)) t := ((hasDerivAt_id' t).add_const (c^2)).sqrt (by positivity)
 have a := qp h k
 --> a : 0 < q c t
 have b := qp (c:=3/40) (by norm_num) k
 --> b : 0 < q (3 / 40) t
 refine (((hasDerivAt_const t (16:ℝ)).div (d c h) a.ne').sub ((hasDerivAt_const t (1791/200:ℝ)).div ((d (3/40) (by norm_num)).add_const (29/125:ℝ)) (by positivity))).congr_deriv ?_
 --> ⊢ (0 * q c t - 16 * (1 / (2 * q c t))) / q c t ^ 2 - (0 * (q (3 / 40) t + 29 / 125) - 1791 / 200 * (1 / (2 * q (3 / 40) t))) / (q (3 / 40) t + 29 / 125) ^ 2 = f' c t
 unfold f'; field_simp; /-> ⊢ (0 * q c t ^ 2 * 2 - 16) * q (3 / 40) t * (q (3 / 40) t * 125 + 29) ^ 2 * 200 - q c t ^ 3 * 125 * (0 * 2 * q (3 / 40) t * (q (3 / 40) t * 125 + 29) * 200 - 125 * 1791) = -(2 * q (3 / 40) t * (q (3 / 40) t * 125 + 29) ^ 2 * 200 * 8) + q c t ^ 3 * 125 ^ 2 * 1791 -/ ring
def U (c r:ℝ) := W (q (3/40) (r^2))-16/q c (r^2)-(-72425774237/1280000000:ℝ)+1000*c
lemma loc {c r:ℝ} (h:0<c) (k:0≤r) : r^2*f c (r^2)^2-3*f c (r^2)-2*r^2*f' c (r^2)≤2*U c r := by
 have a := qp h (sq_nonneg r)
 --> a : 0 < q c (r ^ 2)
 have b := qp (c:=3/40) (by norm_num) (sq_nonneg r)
 --> b : 0 < q (3 / 40) (r ^ 2)
 have R := rad r _ k b (qs _ _)
 --> R : 0 ≤ -3 * (1791 / 200 / (q (3 / 40) (r ^ 2) + 29 / 125)) / 2 + r ^ 2 * (1791 / 200 / (q (3 / 40) (r ^ 2) + 29 / 125) ^ 2 / q (3 / 40) (r ^ 2)) / 2 - (16 - r * (1791 / 200 / (q (3 / 40) (r ^ 2) + 29 / 125))) ^ 2 / 2 + W (q (3 / 40) (r ^ 2)) - -72425774237 / 1280000000
 have e := qs c r
 --> e : q c (r ^ 2) ^ 2 = r ^ 2 + c ^ 2
 unfold f f' U
 --> ⊢ r ^ 2 * (16 / q c (r ^ 2) - 1791 / 200 / (q (3 / 40) (r ^ 2) + 29 / 125)) ^ 2 - 3 * (16 / q c (r ^ 2) - 1791 / 200 / (q (3 / 40) (r ^ 2) + 29 / 125)) - 2 * r ^ 2 * (-8 / q c (r ^ 2) ^ 3 + 1791 / 200 / (q (3 / 40) (r ^ 2) + 29 / 125) ^ 2 / q (3 / 40) (r ^ 2) / 2) ≤ 2 * (W (q (3 / 40) (r ^ 2)) - 16 / q c (r ^ 2) - -72425774237 / 1280000000 + 1000 * c)
 generalize q c (r^2)=p at *
 --> p : ℝ;  a : 0 < p;  e : p ^ 2 = r ^ 2 + c ^ 2
 --> ⊢ r ^ 2 * (16 / p - …) ^ 2 - 3 * (16 / p - …) - 2 * r ^ 2 * (-8 / p ^ 3 + …) ≤ 2 * (W (q (3 / 40) (r ^ 2)) - 16 / p - -72425774237 / 1280000000 + 1000 * c)
 generalize q (3/40) (r^2)=s at *
 --> s : ℝ;  b : 0 < s
 --> R : 0 ≤ -3 * (1791 / 200 / (s + 29 / 125)) / 2 + r ^ 2 * (1791 / 200 / (s + 29 / 125) ^ 2 / s) / 2 - (16 - r * (1791 / 200 / (s + 29 / 125))) ^ 2 / 2 + W s - -72425774237 / 1280000000
 --> ⊢ r ^ 2 * (16 / p - 1791 / 200 / (s + 29 / 125)) ^ 2 - 3 * (16 / p - 1791 / 200 / (s + 29 / 125)) - 2 * r ^ 2 * (-8 / p ^ 3 + 1791 / 200 / (s + 29 / 125) ^ 2 / s / 2) ≤ 2 * (W s - 16 / p - -72425774237 / 1280000000 + 1000 * c)
 have B : 0≤(1791/200:ℝ)/(s+(29/125:ℝ)) := by positivity
 have C : (1791/200:ℝ)/(s+(29/125:ℝ))≤60 := by rw [div_le_iff₀ (by positivity)]; /-> ⊢ 1791 / 200 ≤ 60 * (s + 29 / 125) -/ linarith
 generalize (1791/200:ℝ)/(s+(29/125:ℝ))=v at *
 --> v : ℝ;  R : 0 ≤ -3 * v / 2 + … - (16 - r * v) ^ 2 / 2 + W s - -72425774237 / 1280000000;  B : 0 ≤ v
 --> C : v ≤ 60  ⊢ r ^ 2 * (16 / p - v) ^ 2 - 3 * (16 / p - v) - … ≤ …
 have h1 : r^2/p^2≤1 := by rw [div_le_one (by positivity)]; /-> ⊢ r ^ 2 ≤ p ^ 2 -/ nlinarith only [e]
 have h2 := div_le_div_of_nonneg_right h1 a.le
 --> h2 : r ^ 2 / p ^ 2 / p ≤ 1 / p
 have h3 : r≤p := by nlinarith only [e,a,k]
 have h4 : p≤r+c := by apply le_of_sq_le_sq _ (by positivity); /-> ⊢ p ^ 2 ≤ (r + c) ^ 2 -/ nlinarith only [e,k,h]
 have h5 : r-c≤r^2/p := by rw [le_div_iff₀ a]; /-> ⊢ (r - c) * p ≤ r ^ 2 -/ nlinarith only [h3,h4,h,k]
 linear_combination 2*R+256*h1+16*h2+32*mul_le_mul_of_nonneg_left h5 B+32*mul_le_mul_of_nonneg_left C h.le+80*h.le
abbrev X := Fin 16 → Space
instance : (volume:Measure X).IsAddHaarMeasure := Measure.pi.isAddHaarMeasure _
def ev (i:Fin 16) (k:Fin 3) : X := Pi.single i (EuclideanSpace.single k 1)
section
variable {ψ:X→ℝ} (hd:ContDiff ℝ (⊤:ℕ∞) ψ) (hc:HasCompactSupport ψ)
include hd hc
lemma i1 {g:X→ℝ} (h:Continuous g) : Integrable fun x=>g x*ψ x :=
 (h.mul hd.continuous).integrable_of_hasCompactSupport hc.mul_left
lemma i2 {g:X→ℝ} (h:Continuous g) : Integrable fun x=>g x*ψ x^2 := by
 simpa [sq,mul_assoc] using i1 hd hc (h.mul hd.continuous)
lemma i3 (v:X) : Integrable fun x=>fderiv ℝ ψ x v^2 := by
 have := hd.continuous_fderiv (by simp)
 simp only [sq]
 exact Continuous.integrable_of_hasCompactSupport (by fun_prop) (hc.fderiv_apply ℝ v).mul_left
lemma ik : Integrable (kinetic (fun _=>1) ψ) :=
 integrable_finset_sum _ fun _ _=>integrable_finset_sum _ fun _ _=>(i3 hd hc _).div_const _
def Po (g:X→ℝ) := Integrable g ∧ 0≤∫x,g x
omit hd hc in
lemma ps {n} {g:Fin n→X→ℝ} (h:∀i,Po (g i)) : Po fun x=>∑i,g i x := …  -- left out, as it's much like another proof
omit hd hc in
lemma Po.mo {g h:X→ℝ} (a:Po g) (b:Integrable h) (c:∀x,g x≤h x) : Po h := ⟨b,a.2.trans (integral_mono a.1 b c)⟩
lemma ibp {A:X→ℝ} (h:ContDiff ℝ 1 A) (v:X) : Po fun x=>fderiv ℝ ψ x v^2+(A x^2-fderiv ℝ A x v)*ψ x^2 := by
 have := hd.continuous_fderiv (by simp)
 --> this : Continuous (fderiv ℝ ψ)
 have := h.continuous_fderiv (by simp)
 --> this : Continuous (fderiv ℝ A)
 have := h.continuous
 --> this : Continuous A
 have D := hd.differentiable (by simp)
 --> D : Differentiable ℝ ψ
 have e (x) : fderiv ℝ (fun x=>ψ x^2) x v=2*fderiv ℝ ψ x v*ψ x := by
  rw [((D x).hasFDerivAt.pow 2).fderiv]; simp; /-> ⊢ 2 * ψ x * (fderiv ℝ ψ x) v = 2 * (fderiv ℝ ψ x) v * ψ x -/ ring
 have a := i2 hd hc (g:=fun x=>fderiv ℝ A x v) (by fun_prop)
 --> a : Integrable (fun x => (fderiv ℝ A x) v * ψ x ^ 2) volume
 have b : Integrable fun x=>A x*fderiv ℝ (fun x=>ψ x^2) x v := by
  simp only [e,←mul_assoc]; /-> ⊢ Integrable (fun x => A x * 2 * (fderiv ℝ ψ x) v * ψ x) volume -/ exact i1 hd hc (by fun_prop)
 have c := integral_mul_fderiv_eq_neg_fderiv_mul_of_integrable a b (i2 hd hc this) (fun x _=>h.differentiable (by simp) x) (fun x _=>(D x).pow 2)
 --> c : ∫ (x : X), A x * (fderiv ℝ (fun x => ψ x ^ 2) x) v = -∫ (x : X), (fderiv ℝ A x) v * ψ x ^ 2
 refine Po.mo ⟨(a.add b).neg,by rw [integral_neg',integral_add' a b]; linarith⟩ ((i3 hd hc v).add (i2 hd hc (by fun_prop))) fun x=>?_
 --> x : X
 --> ⊢ (-((fun x => (fderiv ℝ A x) v * ψ x ^ 2) + fun x => A x * (fderiv ℝ (fun x => ψ x ^ 2) x) v)) x ≤ …
 simp only [Pi.neg_apply,Pi.add_apply,e]; /-> ⊢ -((fderiv ℝ A x) v * ψ x ^ 2 + A x * (2 * (fderiv ℝ ψ x) v * ψ x)) ≤ … -/ nlinarith [sq_nonneg (fderiv ℝ ψ x v+A x*ψ x)]
lemma one {c:ℝ} (h:0<c) (R:Space) (i) : Po fun x=>(∑k,fderiv ℝ ψ x (ev i k)^2)+2*U c ‖x i-R‖*ψ x^2 := by
 have n : ContDiff ℝ 1 fun x:X=>‖x i-R‖^2 := ContDiff.norm_sq ℝ (by fun_prop)
 have Q (c:ℝ) (h:0<c) : ContDiff ℝ 1 fun x:X=>q c (‖x i-R‖^2) := (n.add contDiff_const).sqrt fun x=>by positivity
 have A (k) : ContDiff ℝ 1 fun x:X=>(x i-R) k*f c (‖x i-R‖^2) :=
  ContDiff.mul (by fun_prop) ((contDiff_const.div (Q c h) fun x=>by unfold q; positivity).sub (contDiff_const.div ((Q (3/40) (by norm_num)).add contDiff_const) fun x=>by unfold q; /-> k : Fin 3;  x : X  ⊢ √(‖x i - R‖ ^ 2 + (3 / 40) ^ 2) + 29 / 125 ≠ 0 -/ positivity))
 refine (ps fun k=>ibp hd hc (A k) (ev i k)).mo ((integrable_finset_sum _ fun k _=>i3 hd hc _).add (i2 hd hc ?_)) fun x=>?_
 --> ⊢ Continuous fun x => 2 * U c ‖x i - R‖
 · unfold U W q; /-> ⊢ Continuous fun x => 2 * (3 / 40 * (121839 / 1000 / √(‖x i - R‖ ^ 2 + (3 / 40) ^ 2) - 1 / √(‖x i - R‖ ^ 2 + (3 / 40) ^ 2) / √(‖x i - R‖ ^ 2 + (3 / 40) ^ 2) / 2) - 16 / √(‖x i - R‖ ^ 2 + c ^ 2) - -72425774237 / 1280000000 + 1000 * c) -/ fun_prop (disch:=intros;positivity)
 --> x : X
 --> ⊢ ∑ i_1, ((fderiv ℝ ψ x) (ev i i_1) ^ 2 + (((x i - R).ofLp i_1 * f c (‖x i - R‖ ^ 2)) ^ 2 - (fderiv ℝ (fun x => (x i - R).ofLp i_1 * f c (‖x i - R‖ ^ 2)) x) (ev i i_1)) * ψ x ^ 2) ≤ …
 have e (k) : fderiv ℝ (fun x:X=>(x i-R) k*f c (‖x i-R‖^2)) x (ev i k)=f c (‖x i-R‖^2)+2*(x i-R) k^2*f' c (‖x i-R‖^2) := by
  have a := (hasFDerivAt_apply (𝕜:=ℝ) i x).sub_const R
  --> a : HasFDerivAt (fun x => x i - R) (ContinuousLinearMap.proj i) x
  have b := ((EuclideanSpace.proj (𝕜:=ℝ) k).hasFDerivAt.comp x a).mul ((fd h (sq_nonneg ‖x i-R‖)).comp_hasFDerivAt x a.norm_sq)
  --> b : HasFDerivAt ((⇑(EuclideanSpace.proj k) ∘ fun x => x i - R) * f c ∘ fun x => ‖x i - R‖ ^ 2) ((⇑(EuclideanSpace.proj k) ∘ fun x => x i - R) x • f' c (‖x i - R‖ ^ 2) • 2 • (innerSL ℝ) (x i - R) ∘SL ContinuousLinearMap.proj i + (f c ∘ fun x => ‖x i - R‖ ^ 2) x • EuclideanSpace.proj k ∘SL ContinuousLinearMap.proj i) x
  refine (congrArg (fun L:X→L[ℝ]ℝ=>L (ev i k)) b.fderiv).trans ?_
  --> ⊢ ((⇑(EuclideanSpace.proj k) ∘ fun x => x i - R) x • f' c (‖x i - R‖ ^ 2) • 2 • (innerSL ℝ) (x i - R) ∘SL ContinuousLinearMap.proj i + (f c ∘ fun x => ‖x i - R‖ ^ 2) x • EuclideanSpace.proj k ∘SL ContinuousLinearMap.proj i) (ev i k) = …
  simp [ev,EuclideanSpace.inner_single_right]; /-> ⊢ ((x i).ofLp k - R.ofLp k) * (f' c (‖x i - R‖ ^ 2) * (2 * ((x i).ofLp k - R.ofLp k))) + f c (‖x i - R‖ ^ 2) = f c (‖x i - R‖ ^ 2) + 2 * ((x i).ofLp k - R.ofLp k) ^ 2 * f' c (‖x i - R‖ ^ 2) -/ ring
 have l := mul_le_mul_of_nonneg_right (loc h (norm_nonneg (x i-R))) (sq_nonneg (ψ x))
 --> l : (‖x i - R‖ ^ 2 * f c (‖x i - R‖ ^ 2) ^ 2 - 3 * f c (‖x i - R‖ ^ 2) - 2 * ‖x i - R‖ ^ 2 * f' c (‖x i - R‖ ^ 2)) * ψ x ^ 2 ≤ 2 * U c ‖x i - R‖ * ψ x ^ 2
 simp only [e]
 --> ⊢ ∑ x_1, ((fderiv ℝ ψ x) (ev i x_1) ^ 2 + (((x i - R).ofLp x_1 * f c (‖x i - R‖ ^ 2)) ^ 2 - (f c (‖x i - R‖ ^ 2) + 2 * (x i - R).ofLp x_1 ^ 2 * f' c (‖x i - R‖ ^ 2))) * ψ x ^ 2) ≤ …
 simp only [EuclideanSpace.real_norm_sq_eq,Fin.sum_univ_three] at l ⊢
 --> l : (((x i - R).ofLp 0 ^ 2 + (x i - R).ofLp 1 ^ 2 + (x i - R).ofLp 2 ^ 2) * f c ((x i - R).ofLp 0 ^ 2 + (x i - R).ofLp 1 ^ 2 + (x i - R).ofLp 2 ^ 2) ^ 2 - 3 * f c ((x i - R).ofLp 0 ^ 2 + (x i - R).ofLp 1 ^ 2 + (x i - R).ofLp 2 ^ 2) - 2 * ((x i - R).ofLp 0 ^ 2 + (x i - R).ofLp 1 ^ 2 + (x i - R).ofLp 2 ^ 2) * f' c ((x i - R).ofLp 0 ^ 2 + (x i - R).ofLp 1 ^ 2 + (x i - R).ofLp 2 ^ 2)) * ψ x ^ 2 ≤ 2 * U c ‖x i - R‖ * ψ x ^ 2
 --> ⊢ (long)
 linear_combination l
end
def Z : Fin 5→ℝ := ![9,4,1,1,1]
lemma zp (a) : 0≤Z a := by fin_cases a <;> simp [Z]
def M (R:Fin 5→Space) := molecule 16 8 (List.ofFn fun a=>(Z a,R a))
lemma pair (x y:Space) (h:x≠y) : 3/40*(1/q (3/40) (‖x‖^2))*(1/q (3/40) (‖y‖^2))≤1/‖x-y‖ := by
 have n := norm_pos_iff.2 (sub_ne_zero.2 h)
 --> n : 0 < ‖x - y‖
 have : 3/40*(‖x‖+‖y‖)≤q (3/40) (‖x‖^2)*q (3/40) (‖y‖^2) := by
  apply le_of_sq_le_sq _ (by unfold q; /-> ⊢ 0 ≤ √(‖x‖ ^ 2 + (3 / 40) ^ 2) * √(‖y‖ ^ 2 + (3 / 40) ^ 2) -/ positivity)
  --> ⊢ (3 / 40 * (‖x‖ + ‖y‖)) ^ 2 ≤ (q (3 / 40) (‖x‖ ^ 2) * q (3 / 40) (‖y‖ ^ 2)) ^ 2
  simp only [mul_pow,qs]; /-> ⊢ (3 / 40) ^ 2 * (‖x‖ + ‖y‖) ^ 2 ≤ (‖x‖ ^ 2 + (3 / 40) ^ 2) * (‖y‖ ^ 2 + (3 / 40) ^ 2) -/ nlinarith [sq_nonneg (‖x‖*‖y‖-(3/40)^2)]
 rw [mul_one_div,mul_one_div,div_div,div_le_div_iff₀ (by unfold q; positivity) n]
 --> ⊢ 3 / 40 * ‖x - y‖ ≤ 1 * (q (3 / 40) (‖x‖ ^ 2) * q (3 / 40) (‖y‖ ^ 2))
 linarith [norm_sub_le x y]
lemma tri {n} (g:Fin n→ℝ) : 2*∑i,∑j∈Finset.Iio i,g i*g j=(∑i,g i)^2-∑i,g i^2 := by
 simp only [←Finset.mul_sum]
 --> ⊢ 2 * ∑ x, g x * ∑ i < x, g i = (∑ i, g i) ^ 2 - ∑ i, g i ^ 2
 induction n with
 --> g : Fin 0 → ℝ
 | zero => simp
 | succ n ih =>
  --> ih : ∀ (g : Fin n → ℝ), 2 * ∑ x, g x * ∑ i < x, g i = (∑ i, g i) ^ 2 - ∑ i, g i ^ 2
  --> g : Fin (n + 1) → ℝ
  have := ih fun i=>g i.castSucc
  --> this : 2 * ∑ x, g x.castSucc * ∑ i < x, g i.castSucc = (∑ i, g i.castSucc) ^ 2 - ∑ i, g i.castSucc ^ 2
  simp [-Fin.map_castSuccEmb_Iio,Fin.sum_univ_castSucc,Fin.Iio_last_eq_map,←Fin.map_castSuccEmb_Iio]
  --> ⊢ 2 * (∑ x, g x.castSucc * ∑ x < x, g x.castSucc + g (Fin.last n) * ∑ x, g x.castSucc) = (∑ x, g x.castSucc + g (Fin.last n)) ^ 2 - (∑ i, g i.castSucc ^ 2 + g (Fin.last n) ^ 2)
  linarith
lemma rep (x:X) (h:∀i j,i≠j→x i≠x j) (R:Space) : ∑i,U 0 ‖x i-R‖≤1462.00+(∑i,∑j∈Finset.Iio i,1/‖x i-x j‖)-16*∑i,‖x i-R‖⁻¹ := by
 let g (i) := 1/q (3/40) (‖x i-R‖^2)
 have a : 3/40*∑i,∑j∈Finset.Iio i,g i*g j≤∑i,∑j∈Finset.Iio i,1/‖x i-x j‖ := by
  simp only [Finset.mul_sum]
  --> ⊢ ∑ x, ∑ i < x, 3 / 40 * (g x * g i) ≤ ∑ i, ∑ j < i, 1 / ‖x i - x j‖
  refine Finset.sum_le_sum fun i _=>Finset.sum_le_sum fun j hj=>?_
  --> i : Fin 16;  x✝ : i ∈ Finset.univ;  j : Fin 16;  hj : j ∈ Finset.Iio i
  --> ⊢ 3 / 40 * (g i * g j) ≤ 1 / ‖x i - x j‖
  simpa [g,mul_assoc] using pair (x i-R) (x j-R) (by simpa using h i j (Finset.mem_Iio.1 hj).ne')
 have e (i) : U 0 ‖x i-R‖=3/40*(121839/1000:ℝ)*g i-3/80*g i^2-16*‖x i-R‖⁻¹-(-72425774237/1280000000:ℝ) := by
  rw [U,W,show q 0 (‖x i-R‖^2)=‖x i-R‖ by simp [q]]; simp only [g]; /-> ⊢ 3 / 40 * (121839 / 1000 / q (3 / 40) (‖x i - R‖ ^ 2) - 1 / q (3 / 40) (‖x i - R‖ ^ 2) / q (3 / 40) (‖x i - R‖ ^ 2) / 2) - 16 / ‖x i - R‖ - -72425774237 / 1280000000 + 1000 * 0 = 3 / 40 * (121839 / 1000) * (1 / q (3 / 40) (‖x i - R‖ ^ 2)) - 3 / 80 * (1 / q (3 / 40) (‖x i - R‖ ^ 2)) ^ 2 - 16 * ‖x i - R‖⁻¹ - -72425774237 / 1280000000 -/ ring
 simp only [e,Finset.sum_sub_distrib,←Finset.mul_sum,Finset.sum_const,Finset.card_fin,nsmul_eq_mul]
 --> ⊢ 3 / 40 * (121839 / 1000) * ∑ i, g i - 3 / 80 * ∑ i, g i ^ 2 - 16 * ∑ i, ‖x i - R‖⁻¹ - ↑16 * (-72425774237 / 1280000000) ≤ …
 push_cast
 --> ⊢ … - 16 * (-72425774237 / 1280000000) ≤ …
 linarith [tri g,sq_nonneg (∑i,g i-(121839/1000:ℝ))]
lemma aene (i j:Fin 16) : ∀ᵐx:X,i≠j→x i≠x j := by
 by_cases h:i=j
 --> h : i = j
 · simp [h]
 --> h : ¬i = j
 have := Measure.addHaar_submodule (volume:Measure X) (LinearMap.ker ((LinearMap.proj i:X→ₗ[ℝ]Space)-LinearMap.proj j)) (fun e=>by
  --> e : (LinearMap.proj i - LinearMap.proj j).ker = ⊤  ⊢ False
  have := Submodule.eq_top_iff'.1 e (ev i 0)
  --> this : ev i 0 ∈ (LinearMap.proj i - LinearMap.proj j).ker
  simp [ev,Ne.symm h] at this)
 --> this : volume ↑(LinearMap.proj i - LinearMap.proj j).ker = 0
 filter_upwards [measure_eq_zero_iff_ae_notMem.1 this] with x hx _
 --> x : X;  hx : x ∉ ↑(LinearMap.proj i - LinearMap.proj j).ker;  a✝ : i ≠ j
 simpa [sub_eq_zero] using hx
lemma low (R ψ) (h:(M R).IsState ψ) : -1462.00≤(M R).energy ψ := by
 obtain ⟨hd,hc,-,hn⟩ := h
 --> hd : ContDiff ℝ (↑⊤) ψ;  hc : HasCompactSupport ψ;  hn : ∫ (x : Fin 16 → Space), ψ x ^ 2 = 1
 let F (x) := kinetic (fun _=>1) ψ x+(M R).potential x*ψ x^2
 change _≤∫x,F x
 --> ⊢ -1462.00 ≤ ∫ (x : Fin 16 → Space), F x
 by_cases I:Integrable F
 swap
 --> I : ¬Integrable F volume
 · rw [integral_undef I]; /-> ⊢ -1462.00 ≤ 0 -/ norm_num
 --> I : Integrable F volume
 have J := i2 hd hc (continuous_const (y:=(1462.00:ℝ)))
 --> J : Integrable (fun x => 1462.00 * ψ x ^ 2) volume
 let H (x) := F x+1462.00*ψ x^2
 have IH : Integrable H := I.add J
 let G (c x) := ∑a,Z a/32*∑i,((∑k,fderiv ℝ ψ x (ev i k)^2)+2*U c ‖x i-R a‖*ψ x^2)
 have P (c) (h:0<c) : Po (G c) := ps fun a=>by
  --> c : ℝ;  h : 0 < c;  a : Fin 5
  --> ⊢ Po fun x => Z a / 32 * ∑ i, (∑ k, (fderiv ℝ ψ x) (ev i k) ^ 2 + 2 * U c ‖x i - R a‖ * ψ x ^ 2)
  have p := ps (one hd hc h (R a))
  --> p : Po fun x => ∑ i, (∑ k, (fderiv ℝ ψ x) (ev i k) ^ 2 + 2 * U c ‖x i - R a‖ * ψ x ^ 2)
  exact ⟨p.1.const_mul _,by rw [integral_const_mul]; /-> ⊢ 0 ≤ Z a / 32 * ∫ (a_1 : X), ∑ i, (∑ k, (fderiv ℝ ψ a_1) (ev i k) ^ 2 + 2 * U c ‖a_1 i - R a‖ * ψ a_1 ^ 2) -/ exact mul_nonneg (by linarith [zp a]) p.2⟩
 have E : ∀ᶠc:ℝ in 𝓝[>]0,c∈Set.Ioo 0 1 := Ioo_mem_nhdsGT one_pos
 have T : Tendsto (fun c=>∫x,max (G c x) (H x)) (𝓝[>]0) (𝓝 (∫x,H x)) := by
  refine tendsto_integral_filter_of_dominated_convergence (fun x=>|G 1 x|+|H x|) (E.mono fun c h=>((P c h.1).1.sup IH).1) (E.mono fun c h=>ae_of_all _ fun x=>?_) ((P 1 one_pos).1.abs.add IH.abs) ?_
  --> c : ℝ;  h : c ∈ Set.Ioo 0 1;  x : Fin 16 → Space  ⊢ ‖max (G c x) (H x)‖ ≤ |G 1 x| + |H x|
  · have : G c x≤G 1 x := by
     obtain ⟨h0,h1⟩ := h
     --> h0 : 0 < c;  h1 : c < 1
     refine Finset.sum_le_sum fun a _=>mul_le_mul_of_nonneg_left ?_ (by linarith [zp a])
     --> a : Fin 5;  x✝ : a ∈ Finset.univ
     --> ⊢ ∑ i, (∑ k, (fderiv ℝ ψ x) (ev i k) ^ 2 + 2 * U c ‖x i - R a‖ * ψ x ^ 2) ≤ ∑ i, (∑ k, (fderiv ℝ ψ x) (ev i k) ^ 2 + 2 * U 1 ‖x i - R a‖ * ψ x ^ 2)
     unfold U q; /-> ⊢ ∑ i, (∑ k, (fderiv ℝ ψ x) (ev i k) ^ 2 + 2 * (W √(‖x i - R a‖ ^ 2 + (3 / 40) ^ 2) - 16 / √(‖x i - R a‖ ^ 2 + c ^ 2) - -72425774237 / 1280000000 + 1000 * c) * ψ x ^ 2) ≤ ∑ i, (∑ k, (fderiv ℝ ψ x) (ev i k) ^ 2 + 2 * (W √(‖x i - R a‖ ^ 2 + (3 / 40) ^ 2) - 16 / √(‖x i - R a‖ ^ 2 + 1 ^ 2) - -72425774237 / 1280000000 + 1000 * 1) * ψ x ^ 2) -/ gcongr
    rw [Real.norm_eq_abs]
    --> ⊢ |max (G c x) (H x)| ≤ |G 1 x| + |H x|
    have k (a b c:ℝ) (h:a≤b) : |max a c|≤|b|+|c| := by grind
    exact k _ _ _ this
  --> ⊢ ∀ᵐ (a : Fin 16 → Space), Tendsto (fun n => max (G n a) (H a)) (𝓝[>] 0) (𝓝 (H a))
  have N (i:Fin 16) (a) : ∀ᵐx:X,x i≠R a := Measure.ae_eval_ne (fun _=>volume) i _
  filter_upwards [ae_all_iff.2 fun i=>ae_all_iff.2 (aene i),ae_all_iff.2 fun i=>ae_all_iff.2 (N i)] with x h k
  --> x : Fin 16 → Space;  h : ∀ (i i_1 : Fin 16), i ≠ i_1 → x i ≠ x i_1
  --> k : ∀ (i : Fin 16) (i_1 : Fin 5), x i ≠ R i_1
  --> ⊢ Tendsto (fun n => max (G n x) (H x)) (𝓝[>] 0) (𝓝 (H x))
  have l : G 0 x≤H x := by
   have n : 0≤nuclearRepulsion (List.ofFn fun a=>(Z a,R a)) := by
    simp [List.ofFn_succ,nuclearRepulsion,Z]; /-> ⊢ 0 ≤ 9 * 4 / ‖R 0 - R 1‖ + (9 / ‖R 0 - R 2‖ + (9 / ‖R 0 - R 3‖ + 9 / ‖R 0 - R 4‖)) + (4 / ‖R 1 - R 2‖ + (4 / ‖R 1 - R 3‖ + 4 / ‖R 1 - R 4‖) + (‖R 2 - R 3‖⁻¹ + ‖R 2 - R 4‖⁻¹ + ‖R 3 - R 4‖⁻¹)) -/ positivity
   have r (a) := mul_le_mul_of_nonneg_right (rep x h (R a)) (sq_nonneg (ψ x))
   --> r : ∀ (a : Fin 5), (∑ i, U 0 ‖x i - R a‖) * ψ x ^ 2 ≤ (1462.00 + ∑ i, ∑ j < i, 1 / ‖x i - x j‖ - 16 * ∑ i, ‖x i - R a‖⁻¹) * ψ x ^ 2
   have n := mul_nonneg n (sq_nonneg (ψ x))
   --> n : 0 ≤ nuclearRepulsion (List.ofFn fun a => (Z a, R a)) * ψ x ^ 2
   simp only [G,H,F,M,molecule]
   --> ⊢ ∑ a, Z a / 32 * ∑ i, (∑ k, (fderiv ℝ ψ x) (ev i k) ^ 2 + 2 * U 0 ‖x i - R a‖ * ψ x ^ 2) ≤ kinetic (fun x => 1) ψ x + (coulomb (List.ofFn fun a => (Z a, R a)) x + nuclearRepulsion (List.ofFn fun a => (Z a, R a))) * ψ x ^ 2 + 1462.00 * ψ x ^ 2
   generalize nuclearRepulsion _=v at n ⊢
   --> v : ℝ;  n : 0 ≤ v * ψ x ^ 2  ⊢ … ≤ kinetic (fun x => 1) ψ x + (… + v) * ψ x ^ 2 + 1462.00 * ψ x ^ 2
   simp only [coulomb,kinetic,ev,List.map_ofFn,List.sum_ofFn,Function.comp_def,Fin.sum_univ_five,Finset.sum_add_distrib,Finset.sum_sub_distrib,div_eq_mul_inv,←Finset.sum_mul,←Finset.mul_sum,Z,Matrix.cons_val] at r ⊢
   --> r : ∀ (a : Fin 5), (∑ i, U 0 ‖x i - R a‖) * ψ x ^ 2 ≤ (1462.00 + 1 * ∑ i, ∑ i_1 < i, ‖x i - x i_1‖⁻¹ - 16 * ∑ i, ‖x i - R a‖⁻¹) * ψ x ^ 2
   --> ⊢ (long)
   linarith [r 0,r 1,r 2,r 3,r 4]
  have C : ContinuousAt (G · x) 0 := by
   refine tendsto_finset_sum _ fun a _=>Tendsto.const_mul _ (tendsto_finset_sum _ fun i _=>Tendsto.const_add _ (Tendsto.mul_const _ (Tendsto.const_mul _ ?_)))
   --> a : Fin 5;  x✝¹ : a ∈ Finset.univ;  i : Fin 16;  x✝ : i ∈ Finset.univ
   --> ⊢ Tendsto (fun x_1 => U x_1 ‖x i - R a‖) (𝓝 0) (𝓝 (U 0 ‖x i - R a‖))
   have := norm_pos_iff.2 (sub_ne_zero.2 (k i a))
   --> this : 0 < ‖x i - R a‖
   change ContinuousAt (fun c=>U c ‖x i-R a‖) 0
   unfold U q; /-> ⊢ ContinuousAt (fun c => W √(‖x i - R a‖ ^ 2 + (3 / 40) ^ 2) - 16 / √(‖x i - R a‖ ^ 2 + c ^ 2) - -72425774237 / 1280000000 + 1000 * c) 0 -/ fun_prop (disch:=positivity)
  simpa only [max_eq_right l] using (C.tendsto.max (tendsto_const_nhds (x:=H x))).mono_left nhdsWithin_le_nhds
 have : 0≤∫x,F x+1462.00*ψ x^2 := ge_of_tendsto T (E.mono fun c h=>((P c h.1).mo ((P c h.1).1.sup IH) fun x=>le_max_left _ _).2)
 rw [integral_add I J,integral_const_mul,hn] at this
 --> this : 0 ≤ (∫ (a : Fin 16 → Space), F a) + 1462.00 * 1
 linarith
lemma nor (R) {ψ:X→ℝ} (hd:ContDiff ℝ (⊤:ℕ∞) ψ) (hc:HasCompactSupport ψ) (p:Pauli 8 ψ) (y) (h:ψ y≠0) : ∃a:ℝ,(M R).IsState fun x=>a*ψ x := by
 have : 0<∫x,ψ x^2 := integral_pos_of_integrable_nonneg_nonzero (x:=y) (hd.continuous.pow 2) (by simpa using i2 hd hc (continuous_const (y:=1))) (fun x=>sq_nonneg _) (by simpa)
 refine ⟨(√(∫x,ψ x^2))⁻¹,contDiff_const.mul hd,hc.mul_left,fun i j a b x=>by simp [p i j a b x],?_⟩
 --> ⊢ ∫ (x : Fin 16 → Space), (fun x => (√(∫ (x : X), ψ x ^ 2))⁻¹ * ψ x) x ^ 2 = 1
 simp only [mul_pow,integral_const_mul,inv_pow,Real.sq_sqrt this.le,inv_mul_cancel₀ this.ne']
lemma ex : ∃ψ:X→ℝ,ContDiff ℝ (⊤:ℕ∞) ψ ∧ HasCompactSupport ψ ∧ Pauli 8 ψ ∧ ∃y,ψ y≠0 := by
 let b : ContDiffBump (0:Space) := ⟨16,17,by norm_num,by norm_num⟩
 refine ⟨fun x=>(∏i,b (x i))*(Matrix.vandermonde fun i=>x i 0).det,?_,?_,?_,fun i=>EuclideanSpace.single 0 (i.val:ℝ),mul_ne_zero ?_ ?_⟩
 --> ⊢ ContDiff ℝ ↑⊤ fun x => (∏ i, ↑b (x i)) * (Matrix.vandermonde fun i => (x i).ofLp 0).det
 · refine (contDiff_prod fun i _=>b.contDiff.comp (by fun_prop)).mul ?_
   --> ⊢ ContDiff ℝ ↑⊤ fun x => (Matrix.vandermonde fun i => (x i).ofLp 0).det
   simp only [Matrix.det_apply',Matrix.vandermonde_apply]
   --> ⊢ ContDiff ℝ ↑⊤ fun x => ∑ σ, ↑↑(Equiv.Perm.sign σ) * ∏ i, (x (σ i)).ofLp 0 ^ ↑i
   exact ContDiff.sum fun s _=>contDiff_const.mul (contDiff_prod fun i _=>by fun_prop)
 --> ⊢ HasCompactSupport fun x => (∏ i, ↑b (x i)) * (Matrix.vandermonde fun i => (x i).ofLp 0).det
 · refine HasCompactSupport.intro (isCompact_univ_pi fun _=>b.hasCompactSupport) fun x h=>?_
   --> x : X;  h : x ∉ Set.univ.pi fun x => tsupport ↑b
   --> ⊢ (∏ i, ↑b (x i)) * (Matrix.vandermonde fun i => (x i).ofLp 0).det = 0
   obtain ⟨i,h⟩ := not_forall.1 (mt Set.mem_univ_pi.2 h)
   --> i : Fin 16;  h : x i ∉ tsupport ↑b
   exact mul_eq_zero_of_left (Finset.prod_eq_zero (Finset.mem_univ i) (image_eq_zero_of_notMem_tsupport (f:=b) h)) _
 --> ⊢ Pauli 8 fun x => (∏ i, ↑b (x i)) * (Matrix.vandermonde fun i => (x i).ofLp 0).det
 · intro i j h _ x
   --> i j : Fin 16;  h : i ≠ j;  a✝ : ↑i < 8 ↔ ↑j < 8;  x : Fin 16 → Space
   --> ⊢ (fun x => …) (x ∘ ⇑(Equiv.swap i j)) = -(fun x => (∏ i, ↑b (x i)) * (Matrix.vandermonde fun i => (x i).ofLp 0).det) x
   have d := Matrix.det_permute (Equiv.swap i j) (Matrix.vandermonde fun i=>x i 0)
   --> d : ((Matrix.vandermonde fun i => (x i).ofLp 0).submatrix (⇑(Equiv.swap i j)) id).det = ↑↑(Equiv.Perm.sign (Equiv.swap i j)) * (Matrix.vandermonde fun i => (x i).ofLp 0).det
   refine (congrArg₂ (·*·) (Equiv.prod_comp (Equiv.swap i j) fun i=>b (x i)) d).trans ?_
   --> ⊢ (∏ i, ↑b (x i)) * (↑↑(Equiv.Perm.sign (Equiv.swap i j)) * …) = …
   simp [h]
 --> ⊢ ∏ i, ↑b ((fun i => EuclideanSpace.single 0 ↑↑i) i) ≠ 0
 · refine Finset.prod_ne_zero_iff.2 fun i _=>?_
   --> i : Fin 16;  x✝ : i ∈ Finset.univ
   rw [b.one_of_mem_closedBall (by simp [b])]; /-> ⊢ 1 ≠ 0 -/ simp
 --> ⊢ (Matrix.vandermonde fun i => ((fun i => EuclideanSpace.single 0 ↑↑i) i).ofLp 0).det ≠ 0
 · exact Matrix.det_vandermonde_ne_zero_iff.2 fun i j h=>by simpa [Fin.ext_iff] using h
lemma sc (R) (x:X) {t:ℝ} (h:0<t) : (M (t⁻¹•R)).potential x=t*(M R).potential (t•x) := by
 obtain ⟨y,rfl⟩ : ∃y:X,x=t⁻¹•y := ⟨t•x,by simp [h.ne']⟩
 --> ⊢ (M (t⁻¹ • R)).potential (t⁻¹ • y) = t * (M R).potential (t • t⁻¹ • y)
 rw [smul_inv_smul₀ h.ne']
 --> ⊢ (M (t⁻¹ • R)).potential (t⁻¹ • y) = t * (M R).potential y
 have e (z:ℝ) (a b:Space) : z/‖t⁻¹•a-t⁻¹•b‖=t*(z/‖a-b‖) := by
  rw [←smul_sub,norm_smul]; simp [abs_of_pos h,div_eq_mul_inv]; /-> ⊢ z * (‖a - b‖⁻¹ * t) = t * (z * ‖a - b‖⁻¹) -/ ring
 simp only [M,molecule,coulomb,List.ofFn_succ,List.ofFn_zero,nuclearRepulsion,List.map,List.sum_cons,List.sum_nil,Pi.smul_apply,e,add_zero,←mul_add,←Finset.mul_sum,←mul_sub]
lemma up {e:ℝ} (he:0<e) : ∃R ψ,Function.Injective R ∧ (M R).IsState ψ ∧ (M R).energy ψ<e := by
 obtain ⟨ψ,hd,hc,p,y,hy⟩ := ex
 --> ψ : X → ℝ;  hd : ContDiff ℝ (↑⊤) ψ;  hc : HasCompactSupport ψ;  p : Pauli 8 ψ;  y : X;  hy : ψ y ≠ 0
 obtain ⟨R,hR⟩ : ∃R:Fin 5→Space,Function.Injective R := ⟨fun i=>EuclideanSpace.single 0 (i.val:ℝ),fun i j h=>by simpa [Fin.ext_iff] using congrArg (fun v:Space=>v 0) h⟩
 let K := kinetic (fun _=>1) ψ
 let V (x) := (M R).potential x*ψ x^2
 have T : Tendsto (fun t:ℝ=>(t^2*(∫x,K x)+t*∫x,V x)/∫x,ψ x^2) (𝓝 0) (𝓝 0) := Continuous.tendsto' (by fun_prop) _ _ (by simp)
 obtain ⟨t,h,l⟩ := (T.eventually (gt_mem_nhds he)).exists_gt
 --> t : ℝ;  h : 0 < t
 --> l : ((t ^ 2 * ∫ (x : Fin 16 → Space), K x) + t * ∫ (x : Fin 16 → Space), V x) / ∫ (x : X), ψ x ^ 2 < e
 obtain ⟨a,s⟩ := nor (t⁻¹•R) (ψ:=fun x=>ψ (t•x)) (hd.comp (by fun_prop)) (hc.comp_smul h.ne') (fun i j a b x=>p i j a b (t•x)) (t⁻¹•y) (by simpa [h.ne'])
 --> a : ℝ;  s : (M (t⁻¹ • R)).IsState fun x => a * ψ (t • x)
 refine ⟨t⁻¹•R,_,fun i j k=>hR (by simpa [h.ne'] using k),s,?_⟩
 --> ⊢ ((M (t⁻¹ • R)).energy fun x => a * ψ (t • x)) < e
 have d (x v:X) : fderiv ℝ (fun x=>a*ψ (t•x)) x v=a*t*fderiv ℝ ψ (t•x) v := by
  refine (congrArg (fun L:X→L[ℝ]ℝ=>L v) (((hd.differentiable (by simp) (t•x)).hasFDerivAt.comp x ((hasFDerivAt_id x).const_smul t)).const_mul a).fderiv).trans ?_
  --> ⊢ (a • fderiv ℝ ψ (t • x) ∘SL (t • ContinuousLinearMap.id ℝ X)) v = a * t * (fderiv ℝ ψ (t • x)) v
  simp [mul_assoc]
 have E : (M (t⁻¹•R)).energy (fun x=>a*ψ (t•x))=a^2*∫x:X,(t^2*K (t•x)+t*V (t•x)) := by
  rw [←integral_const_mul]; refine integral_congr_ae (ae_of_all _ fun x=>?_)
  --> x : Fin 16 → Space
  --> ⊢ (fun x => kinetic (M (t⁻¹ • R)).mass (fun x => a * ψ (t • x)) x + (M (t⁻¹ • R)).potential x * (fun x => a * ψ (t • x)) x ^ 2) x = (fun a_1 => a ^ 2 * (t ^ 2 * K (t • a_1) + t * V (t • a_1))) x
  simp only [sc R x h,K,V,kinetic,d,show ∀R i,(M R).mass i=1 from fun _ _=>rfl,mul_pow,←Finset.sum_div,←Finset.mul_sum]; /-> ⊢ (a ^ 2 * t ^ 2 * ∑ i, ∑ i_1, (fderiv ℝ ψ (t • x)) (Pi.single i (EuclideanSpace.single i_1 1)) ^ 2) / (2 * 1) + t * (M R).potential (t • x) * (a ^ 2 * ψ (t • x) ^ 2) = a ^ 2 * (t ^ 2 * ((∑ i, ∑ i_1, (fderiv ℝ ψ (t • x)) (Pi.single i (EuclideanSpace.single i_1 1)) ^ 2) / (2 * 1)) + t * ((M R).potential (t • x) * ψ (t • x) ^ 2)) -/ ring
 have n := s.2.2.2
 --> n : ∫ (x : Fin 16 → Space), (fun x => a * ψ (t • x)) x ^ 2 = 1
 simp only [mul_pow,integral_const_mul] at n
 --> n : a ^ 2 * ∫ (a : Fin 16 → Space), ψ (t • a) ^ 2 = 1
 rw [Measure.integral_comp_smul volume (fun x=>ψ x^2),smul_eq_mul,←mul_assoc] at n
 --> n : a ^ 2 * |(t ^ Module.finrank ℝ X)⁻¹| * ∫ (x : X), ψ x ^ 2 = 1
 rw [E,Measure.integral_comp_smul volume (fun x=>t^2*K x+t*V x),smul_eq_mul,←mul_assoc,eq_inv_of_mul_eq_one_left n,inv_mul_eq_div]
 --> ⊢ (∫ (x : Fin 16 → Space), t ^ 2 * K x + t * V x) / ∫ (x : X), ψ x ^ 2 < e
 have I : Integrable fun x=>t^2*K x := (ik hd hc).const_mul _
 by_cases J:Integrable fun x=>t*V x
 --> J : Integrable (fun x => t * V x) volume
 · rwa [integral_add I J,integral_const_mul,integral_const_mul]
 --> J : ¬Integrable (fun x => t * V x) volume
 · rwa [integral_undef (f:=fun x=>t^2*K x+t*V x) (mt (integrable_add_iff_integrable_right I).1 J),zero_div]
theorem main : Facts → Claim (-1462.00) ∧ ¬Claim (0.000001) := by
 intro _
 --> a✝ : Facts
 have L : ∀v∈energyAt '' {R|Function.Injective R},-1462.00≤v := by
  rintro _ ⟨R,-,rfl⟩
  --> R : Fin 5 → Space  ⊢ -1462.00 ≤ energyAt R
  exact Real.le_sInf (Set.forall_mem_image.2 (low R)) (by norm_num)
 obtain ⟨R,ψ,i,s,e⟩ := up (e:=0.000001) (by norm_num)
 --> R : Fin 5 → Space;  ψ : (Fin 16 → Space) → ℝ;  i : Function.Injective R;  s : (M R).IsState ψ
 --> e : (M R).energy ψ < 1e-6
 have : energyAt R≤(M R).energy ψ := csInf_le ⟨_,Set.forall_mem_image.2 (low R)⟩ ⟨ψ,s,rfl⟩
 exact ⟨Real.le_sInf L (by norm_num),not_le.2 (((csInf_le ⟨_,L⟩ ⟨R,i,rfl⟩).trans this).trans_lt e)⟩
```
